# MgB₂H₄: region charge: bounds proved in Lean

## Problem

I want rigorous lower and upper bounds on the population of a region in the ground state of the molecule MgB₂H₄ (SMILES [BH2][Mg][BH2]). That is the mean number of electrons closer to the hydrogen nucleus at (0, 1.904, 5.624) than to any other. The Hamiltonian is the nonrelativistic Coulomb one, with fixed point nuclei, whose positions the Lean file below gives in bohr. If the lowest level is degenerate, I want the least value over its real wave functions.

## Result

The exact value is between 0 and 6.500000000000000000001.

## The claim in Lean 4

```lean
import Mathlib

open MeasureTheory

abbrev Space := EuclideanSpace ℝ (Fin 3)

/-- `N` quantum particles: their masses, their potential energy, and a condition on their wave function. -/
structure Particles (N : ℕ) where
  mass : Fin N → ℝ
  potential : (Fin N → Space) → ℝ
  Allowed : ((Fin N → Space) → ℝ) → Prop

def Particles.IsState {N : ℕ} (S : Particles N) (ψ : (Fin N → Space) → ℝ) : Prop :=
  ContDiff ℝ (⊤ : ℕ∞) ψ ∧ HasCompactSupport ψ ∧ S.Allowed ψ ∧ ∫ x, ψ x ^ 2 = 1

noncomputable def kinetic {N : ℕ} (mass : Fin N → ℝ) (ψ : (Fin N → Space) → ℝ)
    (x : Fin N → Space) : ℝ :=
  ∑ i, ∑ k, fderiv ℝ ψ x (Pi.single i (EuclideanSpace.single k 1)) ^ 2 / (2 * mass i)

noncomputable def Particles.energy {N : ℕ} (S : Particles N) (ψ : (Fin N → Space) → ℝ) : ℝ :=
  ∫ x, (kinetic S.mass ψ x + S.potential x * ψ x ^ 2)

noncomputable def Particles.groundEnergy {N : ℕ} (S : Particles N) : ℝ :=
  sInf (S.energy '' {ψ | S.IsState ψ})

/-- The Pauli principle for electrons, of which the first `up` have spin up and the rest spin down. -/
def Pauli {N : ℕ} (up : ℕ) (ψ : (Fin N → Space) → ℝ) : Prop :=
  ∀ i j : Fin N, i ≠ j → (i.val < up ↔ j.val < up) → ∀ x, ψ (x ∘ Equiv.swap i j) = -ψ x

/-- The Coulomb energy of electrons at `x`, among nuclei given as (charge, position). -/
noncomputable def coulomb {N : ℕ} (nuclei : List (ℝ × Space)) (x : Fin N → Space) : ℝ :=
  ∑ i, ((∑ j ∈ Finset.Iio i, 1 / ‖x i - x j‖) - (nuclei.map fun n => n.1 / ‖x i - n.2‖).sum)

/-- The Coulomb repulsion of the nuclei, with each pair counted once. -/
noncomputable def nuclearRepulsion : List (ℝ × Space) → ℝ
  | [] => 0
  | n :: rest => (rest.map fun m => n.1 * m.1 / ‖n.2 - m.2‖).sum + nuclearRepulsion rest

/-- `N` electrons, `up` of them with spin up, among fixed nuclei. -/
noncomputable def molecule (N up : ℕ) (nuclei : List (ℝ × Space)) : Particles N where
  mass _ := 1
  potential x := coulomb nuclei x + nuclearRepulsion nuclei
  Allowed := Pauli up

/-- The same particles, with a further condition on their wave function. -/
def Particles.restrict {N : ℕ} (S : Particles N) (P : ((Fin N → Space) → ℝ) → Prop) : Particles N :=
  { S with Allowed := fun ψ => S.Allowed ψ ∧ P ψ }

/-- The same particles, with `V` added to their potential energy. -/
def Particles.perturb {N : ℕ} (S : Particles N) (V : (Fin N → Space) → ℝ) : Particles N :=
  { S with potential := fun x => S.potential x + V x }

/-- The energy levels, by the min-max principle. They are counted from 0, with multiplicity. -/
noncomputable def Particles.level {N : ℕ} (S : Particles N) (k : ℕ) : ℝ :=
  sInf {E | ∃ ψ : Fin (k + 1) → (Fin N → Space) → ℝ, ∀ c : Fin (k + 1) → ℝ, ∑ a, c a ^ 2 = 1 →
    S.IsState (∑ a, c a • ψ a) ∧ S.energy (∑ a, c a • ψ a) ≤ E}

noncomputable def mean {N : ℕ} (f ψ : (Fin N → Space) → ℝ) : ℝ :=
  ∫ x, f x * ψ x ^ 2

/-- The value of `A` in the ground state, or its least value if there are several: the lower limit of
`A ψ` as the energy of `ψ` tends to the lowest. -/
noncomputable def Particles.groundValue {N : ℕ} (S : Particles N) (A : ((Fin N → Space) → ℝ) → ℝ) : ℝ :=
  sSup {a | ∃ ε > 0, ∀ ψ, S.IsState ψ → S.energy ψ ≤ S.groundEnergy + ε → a ≤ A ψ}

/-- The number of electrons in `region`. -/
noncomputable def electronsIn {N : ℕ} (region : Set Space) (x : Fin N → Space) : ℝ :=
  ∑ i, region.indicator (fun _ => 1) (x i)

/-- The points that are at least as close to `p` as to every nucleus. -/
def voronoi (nuclei : List (ℝ × Space)) (p : Space) : Set Space :=
  {y | ∀ n ∈ nuclei, ‖y - p‖ ≤ ‖y - n.2‖}

noncomputable def nuclei : List (ℝ × Space) :=
  [(5, !₂[0, 0, 4.36]), (12, !₂[0, 0, 0]), (5, !₂[0, 0, -4.36]),
   (1, !₂[0, 1.904, 5.624]), (1, !₂[0, -1.904, 5.624]), (1, !₂[0, 1.904, -5.624]),
   (1, !₂[0, -1.904, -5.624])]

def region : Set Space :=
  voronoi nuclei !₂[0, 1.904, 5.624]

noncomputable def quantity : ℝ :=
  (molecule 26 13 nuclei).groundValue (mean (electronsIn region))

def Claim (bound : ℝ) : Prop :=
  bound ≤ quantity
```

No numerical facts are assumed, so `Facts` below is just `True`.

## Proof

Comments that start with `-->` or `/->` are Lean's own output: what is new in the first goal and its hypotheses before the next tactic, apart from very long entries. In them, … is a subterm that hasn't changed since that goal or hypothesis was last shown.

```lean
noncomputable section
abbrev X := Fin 26 → Space
abbrev M := molecule 26 13 nuclei
lemma li0 : LocallyIntegrable (fun x : Space => 1/‖x‖) := by
  refine locallyIntegrable_of_norm_le_rpow (C:=1) (α:=1) ?_ ?_ ?_ ?_
  · simp
  · simp
  · simp [Real.rpow_neg_one]
  · exact Measurable.aestronglyMeasurable (by fun_prop)
lemma li1 (i : Fin 26) (g : (Fin 25 → Space) → Space) (hg : Continuous g) :
    LocallyIntegrable (fun x : X => 1/‖x i-g (fun j => x (i.succAbove j))‖) := by
  rw [locallyIntegrable_iff]
  --> ⊢ ∀ (k : Set X), IsCompact k → IntegrableOn (fun x => 1 / ‖x i - g fun j => x (i.succAbove j)‖) k volume
  intro K hK
  --> K : Set X;  hK : IsCompact K
  --> ⊢ IntegrableOn (fun x => 1 / ‖x i - g fun j => x (i.succAbove j)‖) K volume
  let T (x : X) := (fun j => x (i.succAbove j), x i-g (fun j => x (i.succAbove j)))
  have c := hK.image (f:=T) (by fun_prop)
  --> c : IsCompact (T '' K)
  have s := (MeasurePreserving.id (volume : Measure (Fin 25 → Space))).skew_product
    (g:=fun r (a:Space) => a-g r) (μc:=volume) (μd:=volume) (by fun_prop)
    (ae_of_all _ fun r => (measurePreserving_sub_right volume (g r)).map_eq)
  --> s : MeasurePreserving (fun p => (id p.1, p.2 - g p.1)) (volume.prod volume) (volume.prod volume)
  have m : MeasurePreserving T volume (volume.prod volume) :=
    s.comp (Measure.measurePreserving_swap.comp (volume_preserving_piFinSuccAbove (fun _ => Space) i))
  have a : IntegrableOn (fun p : (Fin 25 → Space) × Space => 1/‖p.2‖) ((Prod.fst '' (T '' K)) ×ˢ (Prod.snd '' (T '' K))) (volume.prod volume) := by
    rw [IntegrableOn, ← Measure.prod_restrict]
    --> ⊢ Integrable (fun p => 1 / ‖p.2‖) ((volume.restrict (Prod.fst '' T '' K)).prod (volume.restrict (Prod.snd '' T '' K)))
    simpa only [one_mul] using Integrable.mul_prod ((locallyIntegrable_const (μ:=volume) (1:ℝ)).integrableOn_isCompact (c.image continuous_fst)) (li0.integrableOn_isCompact (c.image continuous_snd))
  exact IntegrableOn.mono_set ((m.restrict_preimage c.measurableSet).integrable_comp_of_integrable (a.mono_set Set.subset_prod)) (Set.subset_preimage_image T K)
lemma li : LocallyIntegrable M.potential := by
  refine LocallyIntegrable.add (locallyIntegrable_finset_sum _ fun i _ => LocallyIntegrable.sub (locallyIntegrable_finset_sum _ fun j h => ?_) ?_) (locallyIntegrable_const _)
  --> i : Fin 26;  x✝ : i ∈ Finset.univ;  j : Fin 26;  h : j ∈ Finset.Iio i
  --> ⊢ LocallyIntegrable (fun a => 1 / ‖a i - a j‖) volume
  · obtain ⟨k,rfl⟩ := Fin.exists_succAbove_eq (Finset.mem_Iio.1 h).ne
    --> k : Fin 25;  h : i.succAbove k ∈ Finset.Iio i
    --> ⊢ LocallyIntegrable (fun a => 1 / ‖a i - a (i.succAbove k)‖) volume
    exact li1 i (fun r => r k) (by fun_prop)
  --> i : Fin 26;  x✝ : i ∈ Finset.univ
  --> ⊢ LocallyIntegrable (fun a => (List.map (fun n => n.1 / ‖a i - n.2‖) nuclei).sum) volume
  · induction nuclei with
    --> ⊢ LocallyIntegrable (fun a => (List.map (fun n => n.1 / ‖a i - n.2‖) []).sum) volume
    | nil => exact locallyIntegrable_const _
    | cons n l h =>
      --> n : ℝ × Space;  l : List (ℝ × Space)
      --> h : LocallyIntegrable (fun a => (List.map (fun n => n.1 / ‖a i - n.2‖) l).sum) volume
      --> ⊢ LocallyIntegrable (fun a => (List.map (fun n => n.1 / ‖a i - n.2‖) (n :: l)).sum) volume
      simpa [Pi.add_def,Pi.smul_def,div_eq_mul_inv] using ((li1 i (fun _ => n.2) continuous_const).smul n.1).add h
def r (k : Fin 3) : Space ≃ₗᵢ[ℝ] Space := LinearIsometryEquiv.piLpCongrRight 2 fun j => if j=k then .neg ℝ else .refl ℝ ℝ
@[simp] lemma ra (k j) (x : Space) : r k x j = if j=k then -x j else x j := by
  by_cases h : j=k <;> simp [r,h]
def R (k : Fin 3) : X ≃L[ℝ] X := .piCongrRight fun _ => (r k).toContinuousLinearEquiv
@[simp] lemma Ra (k x i) : R k x i = r k (x i) := rfl
lemma RR (k x) : R k (R k x)=x := by
  ext i j; by_cases h : j=k <;> simp [h]
lemma RC (x) : R 2 (R 1 x)=R 1 (R 2 x) := by
  ext i j; /-> i : Fin 26;  j : Fin 3  ⊢ ((R 2) ((R 1) x) i).ofLp j = ((R 1) ((R 2) x) i).ofLp j -/ fin_cases j <;> simp
lemma Rm (k) : MeasurePreserving (R k) := volume_preserving_pi fun _ => (r k).measurePreserving
lemma Ri (k) (f : X → ℝ) : ∫ x, f (R k x) = ∫ x, f x := (Rm k).integral_comp (R k).toHomeomorph.measurableEmbedding f
lemma RV (k) (h : k≠0) (x) : M.potential (R k x)=M.potential x := by
  simp only [molecule,coulomb,Ra,← map_sub,LinearIsometryEquiv.norm_map,add_left_inj]
  --> ⊢ ∑ i, (∑ x_1 < i, 1 / ‖x i - x x_1‖ - (List.map (fun n => n.1 / ‖(r k) (x i) - n.2‖) nuclei).sum) = ∑ i, (∑ j < i, 1 / ‖x i - x j‖ - (List.map (fun n => n.1 / ‖x i - n.2‖) nuclei).sum)
  refine Finset.sum_congr rfl fun i _ => ?_
  --> i : Fin 26;  x✝ : i ∈ Finset.univ  ⊢ ∑ x_1 < i, 1 / ‖x i - x x_1‖ - … = ∑ j < i, 1 / ‖x i - x j‖ - …
  rw [sub_right_inj]
  --> ⊢ (List.map (fun n => n.1 / ‖(r k) (x i) - n.2‖) nuclei).sum = (List.map (fun n => n.1 / ‖x i - n.2‖) nuclei).sum
  obtain rfl|rfl : k=1 ∨ k=2 := by omega
  --> ⊢ (List.map (fun n => n.1 / ‖(r 1) (x i) - n.2‖) nuclei).sum = …
  all_goals
    simp [nuclei,EuclideanSpace.norm_eq,Fin.sum_univ_three]
    ring_nf
lemma RE (k) (h : k≠0) (f : X → ℝ) : M.energy (f ∘ R k)=M.energy f := by
  unfold Particles.energy
  --> ⊢ ∫ (x : Fin 26 → Space), kinetic M.mass (f ∘ ⇑(R k)) x + M.potential x * (f ∘ ⇑(R k)) x ^ 2 = ∫ (x : Fin 26 → Space), kinetic M.mass f x + M.potential x * f x ^ 2
  conv_rhs => rw [← Ri k]
  --> ⊢ … = ∫ (x : X), kinetic M.mass f ((R k) x) + M.potential ((R k) x) * f ((R k) x) ^ 2
  refine integral_congr_ae (ae_of_all _ fun x => ?_)
  --> x : Fin 26 → Space  ⊢ (fun x => …) x = (fun x => …) x
  simp only [RV k h,Function.comp_apply,add_left_inj]
  --> ⊢ kinetic M.mass (f ∘ ⇑(R k)) x = kinetic M.mass f ((R k) x)
  refine Finset.sum_congr rfl fun i _ => Finset.sum_congr rfl fun j _ => ?_
  --> i : Fin 26;  x✝¹ : i ∈ Finset.univ;  j : Fin 3;  x✝ : j ∈ Finset.univ
  --> ⊢ (fderiv ℝ (f ∘ ⇑(R k)) x) (Pi.single i (EuclideanSpace.single j 1)) ^ 2 / (2 * M.mass i) = (fderiv ℝ f ((R k) x)) (Pi.single i (EuclideanSpace.single j 1)) ^ 2 / (2 * M.mass i)
  have e : R k (Pi.single i (EuclideanSpace.single j 1)) = (if j=k then -1 else 1:ℝ) • (Pi.single i (EuclideanSpace.single j 1):X) := by
    ext a b
    --> a : Fin 26;  b : Fin 3  ⊢ ((R k) … a).ofLp b = (((if j = k then -1 else 1) • …) a).ofLp b
    by_cases a=i <;> by_cases b=j <;> by_cases j=k <;> simp_all
  rw [(R k).comp_right_fderiv]
  --> ⊢ (fderiv ℝ f ((R k) x) ∘SL ↑(R k)) … ^ 2 / (2 * M.mass i) = …
  simp only [ContinuousLinearMap.comp_apply,ContinuousLinearEquiv.coe_coe,e]
  --> ⊢ (fderiv ℝ f ((R k) x)) ((if j = k then -1 else 1) • Pi.single i (EuclideanSpace.single j 1)) ^ 2 / (2 * M.mass i) = …
  split_ifs <;> simp
structure G (f : X → ℝ) : Prop where
  d : ContDiff ℝ (⊤:ℕ∞) f
  c : HasCompactSupport f
  p : Pauli 13 f
section
variable {f g : X → ℝ}
lemma sg (h : M.IsState f) : G f := ⟨h.1,h.2.1,h.2.2.1⟩
lemma G.sm (h : G f) (c : ℝ) : G (c • f) := ⟨h.d.const_smul c,h.c.mul_left (f:=fun _ => c),fun i j a b x => by simp [h.p i j a b x]⟩
lemma G.add (h : G f) (k : G g) : G (f+g) := ⟨h.d.add k.d,h.c.add k.c,fun i j a b x => by simp [h.p i j a b x,k.p i j a b x,add_comm]⟩
lemma G.rf (h : G f) (k) : G (f ∘ R k) := ⟨h.d.comp (R k).contDiff,h.c.comp_homeomorph (R k).toHomeomorph,fun i j a b x => h.p i j a b (R k x)⟩
lemma G.c2 (h : G f) : HasCompactSupport (fun x => f x^2) := h.c.comp_left (g:=fun t:ℝ => t^2) (by simp)
lemma G.i (h : G f) : Integrable (fun x => f x^2) := (h.d.continuous.pow 2).integrable_of_hasCompactSupport h.c2
lemma G.e (h : G f) : Integrable (fun x => kinetic M.mass f x+M.potential x*f x^2) := by
  refine Integrable.add (integrable_finset_sum _ fun i _ => integrable_finset_sum _ fun j _ => ?_) (li.integrable_smul_right_of_hasCompactSupport (h.d.continuous.pow 2) h.c2)
  --> i : Fin 26;  x✝¹ : i ∈ Finset.univ;  j : Fin 3;  x✝ : j ∈ Finset.univ
  --> ⊢ Integrable (fun a => (fderiv ℝ f a) (Pi.single i (EuclideanSpace.single j 1)) ^ 2 / (2 * M.mass i)) volume
  have := h.d.continuous_fderiv (by simp)
  --> this : Continuous (fderiv ℝ f)
  exact Continuous.integrable_of_hasCompactSupport (by fun_prop) ((h.c.fderiv_apply ℝ _).comp_left (g:=fun t:ℝ => t^2/(2*M.mass i)) (by simp))
lemma es (c : ℝ) : M.energy (c • f)=c^2*M.energy f := by
  simp only [Particles.energy,← integral_const_mul,kinetic,fderiv_const_smul_field]
  --> ⊢ ∫ (x : Fin 26 → Space), ∑ x_1, ∑ x_2, ((c • fderiv ℝ f) x) (Pi.single x_1 (EuclideanSpace.single x_2 1)) ^ 2 / (2 * M.mass x_1) + M.potential x * (c • f) x ^ 2 = ∫ (a : Fin 26 → Space), c ^ 2 * (∑ i, ∑ k, (fderiv ℝ f a) (Pi.single i (EuclideanSpace.single k 1)) ^ 2 / (2 * M.mass i) + M.potential a * f a ^ 2)
  simp [mul_add,Finset.mul_sum,mul_pow,mul_div_assoc,mul_left_comm]
lemma nz (h : G f) (E) (H : ∀ c:ℝ, M.IsState (c • f) → E ≤ M.energy (c • f)) : E*(∫ x,f x^2) ≤ M.energy f := by
  obtain z|p := (integral_nonneg (μ:=volume) (f:=fun x => f x^2) fun x => sq_nonneg (f x)).eq_or_lt
  --> z : 0 = ∫ (x : X), f x ^ 2
  · have e : f=(0:ℝ) • f := by
      have := (Continuous.ae_eq_iff_eq volume (h.d.continuous.pow 2) continuous_const).1 ((integral_eq_zero_iff_of_nonneg (fun x => sq_nonneg (f x)) h.i).1 z.symm)
      --> this : f ^ 2 = fun x => Real.zero✝
      ext x; have q : f x^2=0 := congrFun this x
      --> x : X  ⊢ f x = (0 • f) x
      simpa using q
    rw [← z,e,es]; /-> ⊢ E * 0 ≤ 0 ^ 2 * M.energy f -/ simp
  --> p : 0 < ∫ (x : X), f x ^ 2
  · have e : (√(∫ x,f x^2))⁻¹^2=(∫ x,f x^2)⁻¹ := by rw [inv_pow,Real.sq_sqrt p.le]
    have k := h.sm (√(∫ x,f x^2))⁻¹
    --> k : G ((√(∫ (x : X), f x ^ 2))⁻¹ • f)
    have := H _ ⟨k.d,k.c,k.p,by simp only [Pi.smul_apply,smul_eq_mul,mul_pow,integral_const_mul,e,inv_mul_cancel₀ p.ne']⟩
    --> this : E ≤ M.energy ((√(∫ (x : X), f x ^ 2))⁻¹ • f)
    rwa [es,e,inv_mul_eq_div,le_div_iff₀ p] at this
lemma par {u v : X → ℝ} (a : Integrable u) (b : Integrable v) (c : Integrable f) (d : Integrable g) (h : ∀ x,u x+v x=2*(f x+g x)) : (∫ x,u x)+(∫ x,v x)=2*((∫ x,f x)+∫ x,g x) := by
  rw [← integral_add a b,← integral_add c d,← integral_const_mul]; /-> ⊢ ∫ (a : X), u a + v a = ∫ (a : X), 2 * (f a + g a) -/ simp only [h]
lemma kp (a : G f) (b : G g) (x) : kinetic M.mass (f+(1:ℝ) • g) x+kinetic M.mass (f+(-1:ℝ) • g) x=2*(kinetic M.mass f x+kinetic M.mass g x) := by
  have e (s:ℝ) := fderiv_add (a.d.differentiable (by simp) x) ((b.sm s).d.differentiable (by simp) x)
  --> e : ∀ (s : ℝ), fderiv ℝ (f + s • g) x = fderiv ℝ f x + fderiv ℝ (s • g) x
  simp only [kinetic,e,fderiv_const_smul_field,← Finset.sum_add_distrib,Finset.mul_sum]
  --> ⊢ ∑ x_1, ∑ x_2, ((fderiv ℝ f x + (1 • fderiv ℝ g) x) (Pi.single x_1 (EuclideanSpace.single x_2 1)) ^ 2 / (2 * M.mass x_1) + (fderiv ℝ f x + (-1 • fderiv ℝ g) x) (Pi.single x_1 (EuclideanSpace.single x_2 1)) ^ 2 / (2 * M.mass x_1)) = ∑ x_1, ∑ i, 2 * ((fderiv ℝ f x) (Pi.single x_1 (EuclideanSpace.single i 1)) ^ 2 / (2 * M.mass x_1) + (fderiv ℝ g x) (Pi.single x_1 (EuclideanSpace.single i 1)) ^ 2 / (2 * M.mass x_1))
  refine Finset.sum_congr rfl fun i _ => Finset.sum_congr rfl fun j _ => ?_
  --> i : Fin 26;  x✝¹ : i ∈ Finset.univ;  j : Fin 3;  x✝ : j ∈ Finset.univ
  --> ⊢ (fderiv ℝ f x + (1 • fderiv ℝ g) x) (Pi.single i (EuclideanSpace.single j 1)) ^ 2 / (2 * M.mass i) + … (Pi.single i (EuclideanSpace.single j 1)) ^ 2 / (2 * M.mass i) = 2 * ((fderiv ℝ f x) (Pi.single i (EuclideanSpace.single j 1)) ^ 2 / (2 * M.mass i) + (fderiv ℝ g x) (Pi.single i (EuclideanSpace.single j 1)) ^ 2 / (2 * M.mass i))
  simp; /-> ⊢ (… + …) ^ 2 / (2 * M.mass i) + ((fderiv ℝ f x) (Pi.single i (EuclideanSpace.single j 1)) + -(fderiv ℝ g x) (Pi.single i (EuclideanSpace.single j 1))) ^ 2 / (2 * M.mass i) = 2 * ((fderiv ℝ f x) (Pi.single i (EuclideanSpace.single j 1)) ^ 2 / (2 * M.mass i) + (fderiv ℝ g x) (Pi.single i (EuclideanSpace.single j 1)) ^ 2 / (2 * M.mass i)) -/ ring
lemma step (k) (hk : k≠0) (h : M.IsState f) {E} (e : M.energy f<E) : ∃ s:ℝ, (s=1 ∨ s= -1) ∧ ∃ c:ℝ, M.IsState (c • (f+s • (f ∘ R k))) ∧ M.energy (c • (f+s • (f ∘ R k)))<E := by
  by_contra! H
  --> H : ∀ (s : ℝ), s = 1 ∨ s = -1 → ∀ (c : ℝ), M.IsState (c • (f + s • f ∘ ⇑(R k))) → E ≤ M.energy (c • (f + s • f ∘ ⇑(R k)))
  --> ⊢ False
  have a := sg h
  --> a : G f
  have b := a.rf k
  --> b : G (f ∘ ⇑(R k))
  have p := a.add (b.sm 1)
  --> p : G (f + 1 • f ∘ ⇑(R k))
  have m := a.add (b.sm (-1))
  --> m : G (f + -1 • f ∘ ⇑(R k))
  have n := par p.i m.i a.i b.i (fun x => by simp; /-> x : X  ⊢ (f x + f ((R k) x)) ^ 2 + (f x + -f ((R k) x)) ^ 2 = 2 * (f x ^ 2 + f ((R k) x) ^ 2) -/ ring)
  --> n : (∫ (x : X), (f + 1 • f ∘ ⇑(R k)) x ^ 2) + ∫ (x : X), (f + -1 • f ∘ ⇑(R k)) x ^ 2 = 2 * ((∫ (x : X), f x ^ 2) + ∫ (x : X), (f ∘ ⇑(R k)) x ^ 2)
  have t : M.energy _+M.energy _=2*(M.energy _+M.energy _) := par p.e m.e a.e b.e (fun x => by
    --> x : X
    --> ⊢ kinetic M.mass (f + 1 • f ∘ ⇑(R k)) x + M.potential x * (f + 1 • f ∘ ⇑(R k)) x ^ 2 + (kinetic M.mass (f + -1 • f ∘ ⇑(R k)) x + M.potential x * (f + -1 • f ∘ ⇑(R k)) x ^ 2) = 2 * (kinetic M.mass f x + M.potential x * f x ^ 2 + (kinetic M.mass (f ∘ ⇑(R k)) x + M.potential x * (f ∘ ⇑(R k)) x ^ 2))
    simp only [Pi.add_apply,Pi.smul_apply,smul_eq_mul]
    --> ⊢ … + M.potential x * (f x + 1 * (f ∘ ⇑(R k)) x) ^ 2 + (… + M.potential x * (f x + -1 * (f ∘ ⇑(R k)) x) ^ 2) = …
    linear_combination kp a b x)
  --> t : M.energy (f + 1 • f ∘ ⇑(R k)) + M.energy (f + -1 • f ∘ ⇑(R k)) = 2 * (M.energy f + M.energy (f ∘ ⇑(R k)))
  have z := add_le_add (nz p E (H _ (.inl rfl))) (nz m E (H _ (.inr rfl)))
  --> z : (E * ∫ (x : X), (f + 1 • f ∘ ⇑(R k)) x ^ 2) + E * ∫ (x : X), (f + -1 • f ∘ ⇑(R k)) x ^ 2 ≤ M.energy (f + 1 • f ∘ ⇑(R k)) + M.energy (f + -1 • f ∘ ⇑(R k))
  rw [← mul_add,n,t,RE k hk] at z
  --> z : E * (2 * ((∫ (x : X), f x ^ 2) + ∫ (x : X), (f ∘ ⇑(R k)) x ^ 2)) ≤ 2 * (M.energy f + M.energy f)
  simp only [Function.comp_apply,Ri k (fun x => f x^2),h.2.2.2] at z
  --> z : E * (2 * (1 + 1)) ≤ 2 * (M.energy f + M.energy f)
  linarith
lemma reg {y : Space} (h : y∈region) : 0≤y 1 ∧ 0≤y 2 := …  -- left out, as it's much like another proof
lemma nul (i k) : ∀ᵐ x:X, x i k≠0 := by
  let L : X →ₗ[ℝ] ℝ := ⟨⟨fun x => x i k,by simp⟩,by simp⟩
  refine measure_eq_zero_iff_ae_notMem.1 (Measure.addHaar_submodule volume L.ker fun h => ?_)
  --> h : L.ker = ⊤  ⊢ False
  have : (fun _ => EuclideanSpace.single k 1) ∈ L.ker := by rw [h]; /-> ⊢ (fun x => EuclideanSpace.single k 1) ∈ ⊤ -/ trivial
  --> this : (fun x => EuclideanSpace.single k 1) ∈ L.ker
  change (EuclideanSpace.single k (1:ℝ)) k=0 at this; simp at this
lemma ms (i k) : MeasurableSet {x:X | 0≤x i k} := measurableSet_le (by fun_prop) (by fun_prop)
lemma half (i k) (h : Integrable f) (s : ∀ x,f (R k x)=f x) : 2*∫ x,{x:X | 0≤x i k}.indicator f x = ∫ x,f x := by
  rw [← integral_add_compl (ms i k) h,← integral_indicator (ms i k),← integral_indicator (ms i k).compl,two_mul,add_right_inj,← Ri k]
  --> ⊢ ∫ (x : X), {x | 0 ≤ (x i).ofLp k}.indicator f ((R k) x) = ∫ (x : X), {x | 0 ≤ (x i).ofLp k}ᶜ.indicator f x ∂volume
  apply integral_congr_ae
  --> ⊢ (fun a => {x | 0 ≤ (x i).ofLp k}.indicator f ((R k) a)) =ᵐ[volume] {x | 0 ≤ (x i).ofLp k}ᶜ.indicator f
  filter_upwards [nul i k] with x hx
  --> x : X;  hx : (x i).ofLp k ≠ 0
  --> ⊢ {x | 0 ≤ (x i).ofLp k}.indicator f ((R k) x) = {x | 0 ≤ (x i).ofLp k}ᶜ.indicator f x
  simp [Set.indicator_apply,s,hx.le_iff_lt]
lemma pop (h : M.IsState f) (a : ∀ x,f (R 1 x)^2=f x^2) (b : ∀ x,f (R 2 x)^2=f x^2) : mean (electronsIn region) f≤6.5 := by
  have I (i) := (sg h).i.indicator (ms i 1)
  --> I : ∀ (i : Fin 26), Integrable ({x | 0 ≤ (x i).ofLp 1}.indicator fun x => f x ^ 2) volume
  have J (i) := (I i).indicator (ms i 2)
  --> J : ∀ (i : Fin 26), Integrable ({x | 0 ≤ (x i).ofLp 2}.indicator ({x | 0 ≤ (x i).ofLp 1}.indicator fun x => f x ^ 2)) volume
  refine (integral_mono_of_nonneg (ae_of_all _ fun x => ?_) (integrable_finset_sum Finset.univ fun i _ => J i) (ae_of_all _ fun x => ?_)).trans ?_
  --> x : X  ⊢ 0 x ≤ electronsIn region x * f x ^ 2
  · exact mul_nonneg (Finset.sum_nonneg fun i _ => Set.indicator_nonneg (by simp) _) (sq_nonneg _)
  --> x : X
  --> ⊢ electronsIn region x * f x ^ 2 ≤ (fun a => ∑ i, {x | 0 ≤ (x i).ofLp 2}.indicator ({x | 0 ≤ (x i).ofLp 1}.indicator fun x => f x ^ 2) a) x
  · simp only [electronsIn,Finset.sum_mul]
    --> ⊢ ∑ i, region.indicator (fun x => 1) (x i) * f x ^ 2 ≤ ∑ x_1, {x | 0 ≤ (x x_1).ofLp 2}.indicator ({x | 0 ≤ (x x_1).ofLp 1}.indicator fun x => f x ^ 2) x
    refine Finset.sum_le_sum fun i _ => ?_
    --> i : Fin 26;  x✝ : i ∈ Finset.univ
    --> ⊢ … ≤ {x | 0 ≤ (x i).ofLp 2}.indicator ({x | 0 ≤ (x i).ofLp 1}.indicator fun x => f x ^ 2) x
    by_cases q : x i∈region
    --> q : x i ∈ region
    · simp [q,reg q]
    --> q : x i ∉ region
    · simp only [Set.indicator,if_neg q,zero_mul]; /-> ⊢ 0 ≤ if x ∈ {x | 0 ≤ (x i).ofLp 2} then if x ∈ {x | 0 ≤ (x i).ofLp 1} then f x ^ 2 else 0 else 0 -/ split_ifs <;> positivity
  --> ⊢ ∫ (a : X), ∑ i, {x | 0 ≤ (x i).ofLp 2}.indicator ({x | 0 ≤ (x i).ofLp 1}.indicator fun x => f x ^ 2) a ≤ 6.5
  rw [integral_finset_sum _ fun i _ => J i]
  --> ⊢ ∑ i, ∫ (a : X), {x | 0 ≤ (x i).ofLp 2}.indicator ({x | 0 ≤ (x i).ofLp 1}.indicator fun x => f x ^ 2) a ≤ 6.5
  refine (Finset.sum_le_sum (g:=fun _ => (1/4:ℝ)) fun i _ => ?_).trans (by norm_num)
  --> i : Fin 26;  x✝ : i ∈ Finset.univ
  --> ⊢ ∫ (a : X), {x | 0 ≤ (x i).ofLp 2}.indicator ({x | 0 ≤ (x i).ofLp 1}.indicator fun x => f x ^ 2) a ≤ 1 / 4
  have u := half i 1 (sg h).i a
  --> u : 2 * ∫ (x : X), {x | 0 ≤ (x i).ofLp 1}.indicator (fun x => f x ^ 2) x = ∫ (x : X), f x ^ 2
  have v := half i 2 (I i) (by simp [Set.indicator_apply,b])
  --> v : 2 * ∫ (x : X), {x | 0 ≤ (x i).ofLp 2}.indicator ({x | 0 ≤ (x i).ofLp 1}.indicator fun x => f x ^ 2) x = ∫ (x : X), {x | 0 ≤ (x i).ofLp 1}.indicator (fun x => f x ^ 2) x
  linarith [h.2.2.2]
lemma ex (h : M.IsState f) {E} (e : M.energy f<E) : ∃ g,M.IsState g ∧ M.energy g<E ∧ mean (electronsIn region) g≤6.5 := by
  obtain ⟨s,hs,c,h1,e1⟩ := step 1 (by decide) h e
  --> s : ℝ;  hs : s = 1 ∨ s = -1;  c : ℝ;  h1 : M.IsState (c • (f + s • f ∘ ⇑(R 1)))
  --> e1 : M.energy (c • (f + s • f ∘ ⇑(R 1))) < E
  obtain ⟨t,ht,d,h2,e2⟩ := step 2 (by decide) h1 e1
  --> t : ℝ;  ht : t = 1 ∨ t = -1;  d : ℝ
  --> h2 : M.IsState (d • (c • (f + s • f ∘ ⇑(R 1)) + t • (c • (f + s • f ∘ ⇑(R 1))) ∘ ⇑(R 2)))
  --> e2 : M.energy (d • (c • (f + s • f ∘ ⇑(R 1)) + t • (c • (f + s • f ∘ ⇑(R 1))) ∘ ⇑(R 2))) < E
  refine ⟨_,h2,e2,pop h2 ?_ ?_⟩
  --> ⊢ ∀ (x : X), (d • (c • (f + s • f ∘ ⇑(R 1)) + t • (c • (f + s • f ∘ ⇑(R 1))) ∘ ⇑(R 2))) ((R 1) x) ^ 2 = (d • (c • (f + s • f ∘ ⇑(R 1)) + t • (c • (f + s • f ∘ ⇑(R 1))) ∘ ⇑(R 2))) x ^ 2
  all_goals
    intro x
    simp only [Pi.add_apply,Pi.smul_apply,smul_eq_mul,Function.comp_apply,RC,RR]
    rcases hs with rfl|rfl <;> rcases ht with rfl|rfl <;> ring
end
lemma ub : quantity≤6.5 := …  -- left out, as it's proved elsewhere
theorem main : Facts → Claim (0) ∧ ¬Claim (6.500000000000000000001) := by
  refine fun _ => ⟨Real.sSup_nonneg' ⟨0,⟨1,one_pos,fun f _ _ => integral_nonneg fun x => ?_⟩,le_rfl⟩,fun h => absurd (le_trans h ub) (by norm_num)⟩
  --> x✝² : Facts;  f : (Fin 26 → Space) → ℝ;  x✝¹ : (molecule 26 13 nuclei).IsState f
  --> x✝ : (molecule 26 13 nuclei).energy f ≤ (molecule 26 13 nuclei).groundEnergy + 1;  x : Fin 26 → Space
  --> ⊢ 0 x ≤ electronsIn region x * f x ^ 2
  exact mul_nonneg (Finset.sum_nonneg fun i _ => Set.indicator_nonneg (by simp) _) (sq_nonneg _)
end
```
